# Ionisation energy of Be₂BH₃: bounds proved in Lean

## Problem

I want rigorous lower and upper bounds on the ionisation energy of the molecule Be₂BH₃ (SMILES [BeH][BH][BeH]), in hartree. That is the ground-state energy with 15 electrons minus that with 16, at the same positions of the nuclei. The Hamiltonian is the nonrelativistic Coulomb one, with fixed point nuclei, and each energy includes their repulsion. The Lean file below gives their positions in bohr. Each energy is the infimum over states of every spin.

## Result

The exact value is between 0 and 9.9989.

## The claim in Lean 4

```lean
import Mathlib

open MeasureTheory

abbrev Space := EuclideanSpace ℝ (Fin 3)

/-- `N` quantum particles: their masses, their potential energy, and a condition on their wave function. -/
structure Particles (N : ℕ) where
  mass : Fin N → ℝ
  potential : (Fin N → Space) → ℝ
  Allowed : ((Fin N → Space) → ℝ) → Prop

def Particles.IsState {N : ℕ} (S : Particles N) (ψ : (Fin N → Space) → ℝ) : Prop :=
  ContDiff ℝ (⊤ : ℕ∞) ψ ∧ HasCompactSupport ψ ∧ S.Allowed ψ ∧ ∫ x, ψ x ^ 2 = 1

noncomputable def kinetic {N : ℕ} (mass : Fin N → ℝ) (ψ : (Fin N → Space) → ℝ)
    (x : Fin N → Space) : ℝ :=
  ∑ i, ∑ k, fderiv ℝ ψ x (Pi.single i (EuclideanSpace.single k 1)) ^ 2 / (2 * mass i)

noncomputable def Particles.energy {N : ℕ} (S : Particles N) (ψ : (Fin N → Space) → ℝ) : ℝ :=
  ∫ x, (kinetic S.mass ψ x + S.potential x * ψ x ^ 2)

noncomputable def Particles.groundEnergy {N : ℕ} (S : Particles N) : ℝ :=
  sInf (S.energy '' {ψ | S.IsState ψ})

/-- The Pauli principle for electrons, of which the first `up` have spin up and the rest spin down. -/
def Pauli {N : ℕ} (up : ℕ) (ψ : (Fin N → Space) → ℝ) : Prop :=
  ∀ i j : Fin N, i ≠ j → (i.val < up ↔ j.val < up) → ∀ x, ψ (x ∘ Equiv.swap i j) = -ψ x

/-- The Coulomb energy of electrons at `x`, among nuclei given as (charge, position). -/
noncomputable def coulomb {N : ℕ} (nuclei : List (ℝ × Space)) (x : Fin N → Space) : ℝ :=
  ∑ i, ((∑ j ∈ Finset.Iio i, 1 / ‖x i - x j‖) - (nuclei.map fun n => n.1 / ‖x i - n.2‖).sum)

/-- The Coulomb repulsion of the nuclei, with each pair counted once. -/
noncomputable def nuclearRepulsion : List (ℝ × Space) → ℝ
  | [] => 0
  | n :: rest => (rest.map fun m => n.1 * m.1 / ‖n.2 - m.2‖).sum + nuclearRepulsion rest

/-- `N` electrons, `up` of them with spin up, among fixed nuclei. -/
noncomputable def molecule (N up : ℕ) (nuclei : List (ℝ × Space)) : Particles N where
  mass _ := 1
  potential x := coulomb nuclei x + nuclearRepulsion nuclei
  Allowed := Pauli up

/-- The same particles, with a further condition on their wave function. -/
def Particles.restrict {N : ℕ} (S : Particles N) (P : ((Fin N → Space) → ℝ) → Prop) : Particles N :=
  { S with Allowed := fun ψ => S.Allowed ψ ∧ P ψ }

/-- The same particles, with `V` added to their potential energy. -/
def Particles.perturb {N : ℕ} (S : Particles N) (V : (Fin N → Space) → ℝ) : Particles N :=
  { S with potential := fun x => S.potential x + V x }

/-- The energy levels, by the min-max principle. They are counted from 0, with multiplicity. -/
noncomputable def Particles.level {N : ℕ} (S : Particles N) (k : ℕ) : ℝ :=
  sInf {E | ∃ ψ : Fin (k + 1) → (Fin N → Space) → ℝ, ∀ c : Fin (k + 1) → ℝ, ∑ a, c a ^ 2 = 1 →
    S.IsState (∑ a, c a • ψ a) ∧ S.energy (∑ a, c a • ψ a) ≤ E}

noncomputable def mean {N : ℕ} (f ψ : (Fin N → Space) → ℝ) : ℝ :=
  ∫ x, f x * ψ x ^ 2

/-- The value of `A` in the ground state, or its least value if there are several: the lower limit of
`A ψ` as the energy of `ψ` tends to the lowest. -/
noncomputable def Particles.groundValue {N : ℕ} (S : Particles N) (A : ((Fin N → Space) → ℝ) → ℝ) : ℝ :=
  sSup {a | ∃ ε > 0, ∀ ψ, S.IsState ψ → S.energy ψ ≤ S.groundEnergy + ε → a ≤ A ψ}

noncomputable def nuclei : List (ℝ × Space) :=
  [(4, !₂[0, 3.169, 0.577]), (5, !₂[0, 0, -0.973]), (4, !₂[0, -3.169, 0.577]),
   (1, !₂[0, 5.398, 1.756]), (1, !₂[0, 0, -3.266]), (1, !₂[0, -5.398, 1.756])]

noncomputable def quantity : ℝ :=
  (molecule 15 8 nuclei).groundEnergy
    - (molecule 16 8 nuclei).groundEnergy

def Claim (bound : ℝ) : Prop :=
  bound ≤ quantity
```

## Numerical facts

These assertions were checked in ball arithmetic. The proof assumes them, as the proposition `Facts` about exact real numbers, with their definitions in the namespace `Numerics`. A body of `...` stands for an array in the certificate.

```python
def qm_choices(n: Nat, up: Nat) -> Nat:
    return n if n <= up else n - up

def qm_swap(a: Nat, b: Nat, i: Nat) -> Nat:
    return b if i == a else a if i == b else i

# The number of permutations of n electrons that keep each one's spin.
def qm_perms(n: Nat, up: Nat) -> Nat:
    return 1 if n == 0 else qm_choices(n, up) * qm_perms(n - 1, up)

# Where the p-th of them sends i.
def qm_perm(n: Nat, up: Nat, p: Nat, i: Nat) -> Nat:
    w = qm_choices(n, up)
    return i if n == 0 else qm_swap(n - 1, n - 1 - p % w, qm_perm(n - 1, up, p // w, i))

def qm_perm_sign(n: Nat, up: Nat, p: Nat) -> Real:
    w = qm_choices(n, up)
    return 1 if n == 0 else (1 if p % w == 0 else -1) * qm_perm_sign(n - 1, up, p // w)

def cZ(i: Nat) -> Real:
    return real(4) if i == 0 else real(5) if i == 1 else real(4) if i == 2 else real(1) if i == 3 else real(1) if i == 4 else real(1)
def cY(i: Nat) -> Real:
    return real(3.169) if i == 0 else real(0) if i == 1 else real(-3.169) if i == 2 else real(5.398) if i == 3 else real(0) if i == 4 else real(-5.398)
def cW(i: Nat) -> Real:
    return real(0.577) if i == 0 else real(-0.973) if i == 1 else real(0.577) if i == 2 else real(1.756) if i == 3 else real(-3.266) if i == 4 else real(1.756)
def cT(i: Nat) -> Real:
    return real(0.93057) if i == 0 else real(0.99632) if i == 1 else real(0.93057) if i == 2 else real(0.9721) if i == 3 else real(0.66746) if i == 4 else real(0.9721)
def cA(i: Nat) -> Real:
    return real(0.28194) if i == 0 else real(0.11139) if i == 1 else real(0.28194) if i == 2 else real(1.20703) if i == 3 else real(0.93158) if i == 4 else real(1.20703)

def lev() -> Real:
    return 7.044
def gg(i: Nat, r: Real) -> Real:
    return exp(-cA(i)*r**2)**2
def cc(i: Nat) -> Real:
    return 3*cA(i)+(cZ(i)/cT(i))**2/8
def ub(i: Nat, l: Real, h: Real) -> Real:
    return cZ(i)*(2*cA(i)*h if l < 0.03 else (1-gg(i,h))/l)+cT(i)*(gg(i,l)*cc(i)-gg(i,h)*(2*cA(i)**2*l**2))
def dd(i: Nat, x: Real, y: Real, z: Real) -> Real:
    return sqrt(x**2+(y-cY(i))**2+(z-cW(i))**2)
def cell(x: Real, y: Real, z: Real, h: Real) -> Real:
    return max(sum(ub(i,max(0,dd(i,x,y,z)-1.74*h),dd(i,x,y,z)+1.74*h) for i in range(6))-lev(),sum(cT(i)*gg(i,max(0,dd(i,x,y,z)-1.74*h)) for i in range(6))-1)
def tree(n: Nat, x: Real, y: Real, z: Real, h: Real) -> Nat:
    return 1 if n == 0 else 0 if cell(x,y,z,h) < 0 else sum(tree(n-1,x+(real(i)-0.5)*h,y+(real(j)-0.5)*h,z+(real(k)-0.5)*h,h/2) for i in range(2) for j in range(2) for k in range(2))
assert tree(22,0,0,0,32) == 0
assert sum(cZ(i)*(1/20)+cT(i)*(gg(i,20)*cc(i)) for i in range(6)) <= lev()
assert sum(cT(i)*gg(i,20) for i in range(6)) <= 1
assert 8*lev()+sum(3*cT(i)*(cZ(i)/cT(i))**2/8 for i in range(6)) < 8*9.9989
```

## Proof

Comments that start with `-->` or `/->` are Lean's own output: what is new in the first goal and its hypotheses before the next tactic, apart from very long entries. In them, … is a subterm that hasn't changed since that goal or hypothesis was last shown.

```lean
-- Left out here: 1146 repetitive declarations (Config, unit, unitOf, …, vv).
section
namespace QM
@[fun_prop] theorem wv : Weight vv := by
  unfold vv nuclei; simp only [List.map,List.sum_cons,List.sum_nil]; /-> ⊢ Weight fun y => -(4 / ‖y - !₂[0, 3.169, 0.577]‖ + (5 / ‖y - !₂[0, 0, -0.973]‖ + (4 / ‖y - !₂[0, -3.169, 0.577]‖ + (1 / ‖y - !₂[0, 5.398, 1.756]‖ + (1 / ‖y - !₂[0, 0, -3.266]‖ + (1 / ‖y - !₂[0, -5.398, 1.756]‖ + 0)))))) -/ fun_prop
end QM
end

-- Module One
def One.Facts : Prop :=
  ((Numerics.«tree» (22 : ℕ) (0 : ℝ) (0 : ℝ) (0 : ℝ) (32 : ℝ)) = (0 : ℕ)) ∧
  ((∑ «i» ∈ Finset.range (6 : ℕ), (((Numerics.«cZ» «i») * ((1 : ℝ) / (20 : ℝ))) + ((Numerics.«cT» «i») * ((Numerics.«gg» «i» (20 : ℝ)) * (Numerics.«cc» «i»))))) ≤ (Numerics.«lev»)) ∧
  ((∑ «i» ∈ Finset.range (6 : ℕ), ((Numerics.«cT» «i») * (Numerics.«gg» «i» (20 : ℝ)))) ≤ (1 : ℝ)) ∧
  ((((8 : ℝ) * (Numerics.«lev»)) + (∑ «i» ∈ Finset.range (6 : ℕ), ((((3 : ℝ) * (Numerics.«cT» «i»)) * (((Numerics.«cZ» «i») / (Numerics.«cT» «i»)) ^ (2 : ℕ))) / (8 : ℝ)))) < ((8 : ℝ) * (9.9989 : ℝ))) ∧
  True
section
namespace QM
open Numerics Finset
set_option maxHeartbeats 1500000
set_option synthInstance.maxSize 2000
noncomputable section
def ch (a:ℝ) (c x:Space) := Real.exp (-a*‖x-c‖^2)
lemma chs (a c) : ContDiff ℝ (⊤:ℕ∞) (ch a c) := (contDiff_const.mul ((contDiff_id.sub contDiff_const).norm_sq ℝ)).exp
lemma ch1 (a c k) : pd (unit k) (ch a c) = fun x => (-2*a)*(ch a c x*(x k-c k)) := by
  ext x; unfold ch
  --> x : Space
  --> ⊢ pd (unit k) (fun x => Real.exp (-a * ‖x - c‖ ^ 2)) x = -2 * a * (Real.exp (-a * ‖x - c‖ ^ 2) * (x.ofLp k - c.ofLp k))
  have : DifferentiableAt ℝ (fun y:Space => ‖y-c‖^2) x := (differentiableAt_id.sub_const c).norm_sq ℝ
  rw [pd_exp (this.const_mul _),pd_const_mul,pd_norm_sq]; /-> ⊢ Real.exp (-a * ‖x - c‖ ^ 2) * (-a * (2 * (x.ofLp k - c.ofLp k))) = … -/ ring
lemma ch2 (a c k x) : pd (unit k) (pd (unit k) (ch a c)) x = ch a c x*(4*a^2*(x k-c k)^2-2*a) := by
  rw [ch1,pd_const_mul,pd_mul ((chs a c).differentiable (by simp) x) (by fun_prop),pd_sub (by fun_prop) (by fun_prop),pd_coord,pd_const,ch1]
  --> ⊢ -2 * a * ((fun x => -2 * a * (ch a c x * (x.ofLp k - c.ofLp k))) x * (x.ofLp k - c.ofLp k) + ch a c x * ((if k = k then 1 else 0) - 0)) = …
  simp; /-> ⊢ -(2 * a * (-(2 * a * (ch a c x * (x.ofLp k - c.ofLp k)) * (x.ofLp k - c.ofLp k)) + ch a c x)) = … -/ ring
lemma loc {a z:ℝ} (ha:0<a) (hz:0<z) (c:Space) {u} (hu:Test u) : ∃ D:Space→ℝ, Integrable D ∧
 0 ≤ (∫ x,D x)+3*z^5/(8*Real.pi)*(∫ x,(Real.exp (-z*‖x-c‖)*ch a c x)*u x)^2 ∧
 ∀ x,D x=ch a c x^2*(gradSq u x/2+(3*a+z^2/8-2*a^2*‖x-c‖^2-z/‖x-c‖)*u x^2) := by
  have t : Trial (ch a c) := by unfold ch; /-> ⊢ Trial fun x => Real.exp (-a * ‖x - c‖ ^ 2) -/ fun_prop (disch:=positivity)
  have T : Test fun x=>ch a c x*u x := ⟨(chs a c).mul hu.1,hu.2.mul_left⟩
  have H := hydrogen_gap hz c T
  --> H : (-z ^ 2 / 8 * ∫ (x : Space), (ch a c x * u x) ^ 2) - 3 * z ^ 5 / (8 * Real.pi) * (∫ (x : Space), Real.exp (-z * ‖x - c‖) * (ch a c x * u x)) ^ 2 ≤ form₁ (fun x => -z / ‖x - c‖) (fun x => ch a c x * u x) fun x => ch a c x * u x
  rw [form₁_self (by fun_prop) T.trial] at H
  --> H : … ≤ (∫ (x : Space), gradSq (fun x => ch a c x * u x) x) / 2 + ∫ (x : Space), -z / ‖x - c‖ * (ch a c x * u x) ^ 2
  unfold gradSq at H
  --> H : … ≤ (∫ (x : Space), ∑ k, pd (unit k) (fun x => ch a c x * u x) x ^ 2) / 2 + …
  rw [integral_finsetSum _ (by intros; fun_prop)] at H
  --> H : … ≤ (∑ i, ∫ (a_1 : Space), pd (unit i) (fun x => ch a c x * u x) a_1 ^ 2) / 2 + …
  simp only [integral_pd_mul_sq (chs a c) hu,ch2] at H
  --> H : … ≤ (∑ x, ((∫ (x_1 : Space), ch a c x_1 ^ 2 * pd (unit x) u x_1 ^ 2) - ∫ (x_1 : Space), ch a c x_1 * (ch a c x_1 * (4 * a ^ 2 * (x_1.ofLp x - c.ofLp x) ^ 2 - 2 * a)) * u x_1 ^ 2)) / 2 + …
  refine ⟨fun x=>(∑ k,(ch a c x^2*pd (unit k) u x^2-ch a c x*(ch a c x*(4*a^2*(x k-c k)^2-2*a))*u x^2))/2+ -z/‖x-c‖*(ch a c x*u x)^2+z^2/8*(ch a c x*u x)^2,by fun_prop,?_,fun x=>?_⟩
  --> ⊢ 0 ≤ (∫ (x : Space), (fun x => (∑ k, (ch a c x ^ 2 * pd (unit k) u x ^ 2 - ch a c x * (ch a c x * (4 * a ^ 2 * (x.ofLp k - c.ofLp k) ^ 2 - 2 * a)) * u x ^ 2)) / 2 + -z / ‖x - c‖ * (ch a c x * u x) ^ 2 + z ^ 2 / 8 * (ch a c x * u x) ^ 2) x) + …
  · simp (disch:=fun_prop) only [integral_add,integral_sub,integral_finsetSum,integral_div,integral_const_mul]
    --> ⊢ 0 ≤ (((∑ x, ((∫ (a_1 : Space), ch a c a_1 ^ 2 * pd (unit x) u a_1 ^ 2) - ∫ (a_1 : Space), ch a c a_1 * (ch a c a_1 * (4 * a ^ 2 * (a_1.ofLp x - c.ofLp x) ^ 2 - 2 * a)) * u a_1 ^ 2)) / 2 + ∫ (a_1 : Space), -z / ‖a_1 - c‖ * (ch a c a_1 * u a_1) ^ 2) + z ^ 2 / 8 * ∫ (a_1 : Space), (ch a c a_1 * u a_1) ^ 2) + …
    simp only [mul_assoc] at H ⊢
    --> H : … ≤ (∑ x, (… - ∫ (x_1 : Space), ch a c x_1 * (ch a c x_1 * ((4 * (a ^ 2 * (x_1.ofLp x - c.ofLp x) ^ 2) - 2 * a) * u x_1 ^ 2)))) / 2 + …
    --> ⊢ 0 ≤ (((∑ x, (… - ∫ (a_1 : Space), ch a c a_1 * (ch a c a_1 * ((4 * (a ^ 2 * (a_1.ofLp x - c.ofLp x) ^ 2) - 2 * a) * u a_1 ^ 2)))) / 2 + …) + …) + 3 * z ^ 5 / (8 * Real.pi) * (∫ (x : Space), Real.exp (-z * ‖x - c‖) * (ch a c x * u x)) ^ 2
    linarith
  --> x : Space
  --> ⊢ (fun x => (∑ k, (ch a c x ^ 2 * pd (unit k) u x ^ 2 - ch a c x * (ch a c x * (4 * a ^ 2 * (x.ofLp k - c.ofLp k) ^ 2 - 2 * a)) * u x ^ 2)) / 2 + -z / ‖x - c‖ * (ch a c x * u x) ^ 2 + z ^ 2 / 8 * (ch a c x * u x) ^ 2) x = …
  · simp only [gradSq,EuclideanSpace.real_norm_sq_eq,Fin.sum_univ_three,PiLp.sub_apply]; ring
def ce (i:ℕ) : Space := !₂[0,cY i,cW i]
lemma ps (i) : 0<cA i ∧ 0<cT i ∧ 0<cZ i := by
  unfold cA cT cZ; /-> ⊢ (0 < if i = 0 then 0.28194 else if i = 1 then 0.11139 else if i = 2 then 0.28194 else if i = 3 then 1.20703 else if i = 4 then 0.93158 else 1.20703) ∧ (0 < if i = 0 then 0.93057 else if i = 1 then 0.99632 else if i = 2 then 0.93057 else if i = 3 then 0.9721 else if i = 4 then 0.66746 else 0.9721) ∧ 0 < if i = 0 then 4 else if i = 1 then 5 else if i = 2 then 4 else if i = 3 then 1 else if i = 4 then 1 else 1 -/ split_ifs <;> norm_num
def rr (i:ℕ) (r:ℝ) := cZ i*((1-gg i r)/r)+cT i*(gg i r*cc i-gg i r*(2*cA i^2*r^2))
lemma g0 (i r) : 0≤gg i r := sq_nonneg _
lemma gm (i) {l r:ℝ} (h:0≤l) (k:l≤r) : gg i r≤gg i l := by
  have := (ps i).1
  --> this : 0 < cA i
  simp only [gg,neg_mul]; /-> ⊢ Real.exp (-(cA i * r ^ 2)) ^ 2 ≤ Real.exp (-(cA i * l ^ 2)) ^ 2 -/ gcongr
lemma c0 (i) : 0≤cc i := by have := (ps i).1; unfold cc; /-> this : 0 < cA i  ⊢ 0 ≤ 3 * cA i + (cZ i / cT i) ^ 2 / 8 -/ positivity
lemma rub (i) {l r h:ℝ} (a:0≤l) (b:l≤r) (c:r≤h) : rr i r≤ub i l h := by
  obtain ⟨A,T,Z⟩ := ps i
  --> A : 0 < cA i;  T : 0 < cT i;  Z : 0 < cZ i
  have r0 := a.trans b
  --> r0 : 0 ≤ r
  have g1 := gm i a b
  --> g1 : gg i r ≤ gg i l
  have g2 := gm i r0 c
  --> g2 : gg i h ≤ gg i r
  have := c0 i
  --> this : 0 ≤ cc i
  have := g0 i r
  --> this : 0 ≤ gg i r
  refine add_le_add (mul_le_mul_of_nonneg_left ?_ Z.le) (by gcongr)
  --> ⊢ (1 - gg i r) / r ≤ if l < 3e-2 then 2 * cA i * h else (1 - gg i h) / l
  split_ifs with q
  --> q : l < 3e-2  ⊢ (1 - gg i r) / r ≤ 2 * cA i * h
  · refine le_trans (b:=2*cA i*r) (div_le_of_le_mul₀ r0 (by positivity) ?_) (by gcongr)
    --> ⊢ 1 - gg i r ≤ 2 * cA i * r * r
    unfold gg
    --> ⊢ 1 - Real.exp (-cA i * r ^ 2) ^ 2 ≤ 2 * cA i * r * r
    nlinarith [Real.add_one_le_exp (-cA i*r^2),sq_nonneg (Real.exp (-cA i*r^2)-1)]
  --> q : ¬l < 3e-2  ⊢ (1 - gg i r) / r ≤ (1 - gg i h) / l
  · have : gg i h≤1 := (gm i le_rfl (r0.trans c)).trans (by simp [gg])
    apply div_le_div₀ <;> linarith
def OK (p:Space) := ∑ i∈range 6,rr i ‖p-ce i‖≤lev ∧ ∑ i∈range 6,cT i*gg i ‖p-ce i‖≤1
lemma tr (p:Space) (n) : ∀ x y z h,tree n x y z h=0 → |p 0-x|≤h → |p 1-y|≤h → |p 2-z|≤h → OK p := by
  induction n with
  --> ⊢ ∀ (x y z h : ℝ), tree 0 x y z h = 0 → |p.ofLp 0 - x| ≤ h → |p.ofLp 1 - y| ≤ h → |p.ofLp 2 - z| ≤ h → OK p
  | zero => intro x y z h H; rw [tree] at H; /-> x y z h : ℝ;  H : (if 0 = 0 then 1 else if cell x y z h < 0 then 0 else ∑ i ∈ range 2, ∑ j ∈ range 2, ∑ k ∈ range 2, tree (0 - 1) (x + (↑i - 0.5) * h) (y + (↑j - 0.5) * h) (z + (↑k - 0.5) * h) (h / 2)) = 0 -/ simp at H
  | succ n ih =>
    --> ih : ∀ (x y z h : ℝ), tree n x y z h = 0 → |p.ofLp 0 - x| ≤ h → |p.ofLp 1 - y| ≤ h → |p.ofLp 2 - z| ≤ h → OK p
    --> ⊢ ∀ (x y z h : ℝ), tree (n + 1) x y z h = 0 → …
    intro x y z h H a b c
    --> x y z h : ℝ;  H : tree (n + 1) x y z h = 0;  a : |p.ofLp 0 - x| ≤ h;  b : |p.ofLp 1 - y| ≤ h
    --> c : |p.ofLp 2 - z| ≤ h
    rw [tree,if_neg (by omega)] at H
    --> H : (if cell x y z h < 0 then 0 else ∑ i ∈ range 2, ∑ j ∈ range 2, ∑ k ∈ range 2, tree (n + 1 - 1) (x + (↑i - 0.5) * h) (y + (↑j - 0.5) * h) (z + (↑k - 0.5) * h) (h / 2)) = 0
    split_ifs at H with q
    --> q : cell x y z h < 0;  H : 0 = 0
    · have d : ‖p-!₂[x,y,z]‖≤1.74*h := by
        have := (abs_nonneg _).trans a
        --> this : 0 ≤ h
        apply le_of_sq_le_sq _ (by positivity)
        --> ⊢ ‖p - !₂[x, y, z]‖ ^ 2 ≤ (1.74 * h) ^ 2
        have s {w:ℝ} (k:|w|≤h) := sq_le_sq' (abs_le.1 k).1 (abs_le.1 k).2
        --> s : ∀ {w : ℝ}, |w| ≤ h → w ^ 2 ≤ h ^ 2
        simp [EuclideanSpace.real_norm_sq_eq,Fin.sum_univ_three]
        --> ⊢ (p.ofLp 0 - x) ^ 2 + (p.ofLp 1 - y) ^ 2 + (p.ofLp 2 - z) ^ 2 ≤ (1.74 * h) ^ 2
        nlinarith [s a,s b,s c]
      have e (i) : max 0 (dd i x y z-1.74*h)≤‖p-ce i‖ ∧ ‖p-ce i‖≤dd i x y z+1.74*h := by
        have e : dd i x y z=‖!₂[x,y,z]-ce i‖ := by simp [dd,ce,EuclideanSpace.norm_eq,Fin.sum_univ_three]
        have := abs_norm_sub_norm_le (p-ce i) (!₂[x,y,z]-ce i)
        --> this : |‖p - ce i‖ - ‖!₂[x, y, z] - ce i‖| ≤ ‖p - ce i - (!₂[x, y, z] - ce i)‖
        rw [sub_sub_sub_cancel_right,abs_le] at this
        --> this : -‖p - !₂[x, y, z]‖ ≤ ‖p - ce i‖ - ‖!₂[x, y, z] - ce i‖ ∧ ‖p - ce i‖ - ‖!₂[x, y, z] - ce i‖ ≤ ‖p - !₂[x, y, z]‖
        exact ⟨max_le (norm_nonneg _) (by linarith),by linarith⟩
      simp only [cell,max_lt_iff,sub_neg] at q
      --> q : ∑ i ∈ range 6, ub i (max 0 (dd i x y z - 1.74 * h)) (dd i x y z + 1.74 * h) < lev ∧ ∑ i ∈ range 6, cT i * gg i (max 0 (dd i x y z - 1.74 * h)) < 1
      exact ⟨(sum_le_sum fun i _=>rub i (le_max_left _ _) (e i).1 (e i).2).trans q.1.le,(sum_le_sum fun i _=>mul_le_mul_of_nonneg_left (gm i (le_max_left _ _) (e i).1) (ps i).2.1.le).trans q.2.le⟩
    --> q : ¬cell x y z h < 0
    --> H : ∑ i ∈ range 2, ∑ j ∈ range 2, ∑ k ∈ range 2, tree (n + 1 - 1) (x + (↑i - 0.5) * h) (y + (↑j - 0.5) * h) (z + (↑k - 0.5) * h) (h / 2) = 0
    · have s {u v:ℝ} (k:|u-v|≤h) : ∃ i∈range 2,|u-(v+((i:ℕ)-0.5)*h)|≤h/2 := by
        rw [abs_le] at k
        --> k : -h ≤ u - v ∧ u - v ≤ h
        rcases le_total u v with l|l
        --> l : u ≤ v
        · exact ⟨0,by simp,by rw [abs_le]; push_cast; /-> ⊢ -(h / 2) ≤ u - (v + (0 - 0.5) * h) ∧ u - (v + (0 - 0.5) * h) ≤ h / 2 -/ constructor <;> linarith⟩
        --> l : v ≤ u
        · exact ⟨1,by simp,by rw [abs_le]; push_cast; /-> ⊢ -(h / 2) ≤ u - (v + (1 - 0.5) * h) ∧ u - (v + (1 - 0.5) * h) ≤ h / 2 -/ constructor <;> linarith⟩
      obtain ⟨i,I,a⟩ := s a
      --> i : ℕ;  I : i ∈ range 2;  a : |p.ofLp 0 - (x + (↑i - 0.5) * h)| ≤ h / 2
      obtain ⟨j,J,b⟩ := s b
      --> j : ℕ;  J : j ∈ range 2;  b : |p.ofLp 1 - (y + (↑j - 0.5) * h)| ≤ h / 2
      obtain ⟨k,K,c⟩ := s c
      --> k : ℕ;  K : k ∈ range 2;  c : |p.ofLp 2 - (z + (↑k - 0.5) * h)| ≤ h / 2
      simp only [sum_eq_zero_iff] at H
      --> H : ∀ i ∈ range 2, ∀ i_1 ∈ range 2, ∀ i_2 ∈ range 2, tree (n + 1 - 1) (x + (↑i - 0.5) * h) (y + (↑i_1 - 0.5) * h) (z + (↑i_2 - 0.5) * h) (h / 2) = 0
      exact ih _ _ _ _ (H i I j J k K) a b c
lemma ok (H:One.Facts) (p) : OK p := by
  by_cases h:‖p‖≤32
  --> h : ‖p‖ ≤ 32
  · have s (k) : |p k-0|≤32 := by simpa using (PiLp.norm_apply_le p k).trans h
    exact tr p _ _ _ _ _ H.1 (s 0) (s 1) (s 2)
  --> h : ¬‖p‖ ≤ 32
  have e (i) : 20≤‖p-ce i‖ := by
    have : ‖ce i‖≤12 := by
      apply le_of_sq_le_sq _ (by norm_num)
      --> ⊢ ‖ce i‖ ^ 2 ≤ 12 ^ 2
      simp [ce,EuclideanSpace.real_norm_sq_eq,Fin.sum_univ_three]
      --> ⊢ cY i ^ 2 + cW i ^ 2 ≤ 12 ^ 2
      unfold cY cW; /-> ⊢ (if i = 0 then 3.169 else if i = 1 then 0 else if i = 2 then -3.169 else if i = 3 then 5.398 else if i = 4 then 0 else -5.398) ^ 2 + (if i = 0 then 0.577 else if i = 1 then -0.973 else if i = 2 then 0.577 else if i = 3 then 1.756 else if i = 4 then -3.266 else 1.756) ^ 2 ≤ 12 ^ 2 -/ split_ifs <;> norm_num
    linarith [norm_sub_norm_le p (ce i)]
  have g (i) := gm i (by norm_num) (e i)
  --> g : ∀ (i : ℕ), gg i ‖p - ce i‖ ≤ gg i 20
  refine ⟨le_trans (sum_le_sum fun i _=>?_) H.2.1,(sum_le_sum fun i _=>mul_le_mul_of_nonneg_left (g i) (ps i).2.1.le).trans H.2.2.1⟩
  --> i : ℕ;  x✝ : i ∈ range 6  ⊢ rr i ‖p - ce i‖ ≤ cZ i * (1 / 20) + cT i * (gg i 20 * cc i)
  have := g0 i ‖p-ce i‖
  --> this : 0 ≤ gg i ‖p - ce i‖
  exact add_le_add (mul_le_mul_of_nonneg_left (div_le_div₀ (by norm_num) (by linarith) (by norm_num) (e i)) (ps i).2.2.le) (mul_le_mul_of_nonneg_left ((sub_le_self _ (by positivity)).trans (mul_le_mul_of_nonneg_right (g i) (c0 i))) (ps i).2.1.le)
lemma nb {a z:ℝ} (ha:0<a) (hz:0<z) (c:Space) : z^3/Real.pi*∫ x,(Real.exp (-z*‖x-c‖)*ch a c x)^2≤1 := by
  have m : (0,0,0)∈hydrogenShells 1 := by simp [hydrogenShells]
  have H := hydrogenState_orthonormal hz m m
  --> H : ∫ (x : Space), hydrogenState z (0, 0, 0) x * hydrogenState z (0, 0, 0) x = if (0, 0, 0) = (0, 0, 0) then 1 else 0
  rw [if_pos rfl,←integral_sub_right_eq_self _ c] at H
  --> H : ∫ (x : Space), hydrogenState z (0, 0, 0) (x - c) * hydrogenState z (0, 0, 0) (x - c) ∂volume = 1
  rw [←integral_const_mul]
  --> ⊢ ∫ (a_1 : Space), z ^ 3 / Real.pi * (Real.exp (-z * ‖a_1 - c‖) * ch a c a_1) ^ 2 ≤ 1
  refine (integral_mono_of_nonneg (.of_forall fun x=>by positivity) (integrable_of_integral_eq_one H) (.of_forall fun x=>?_)).trans H.le
  --> x : Space
  --> ⊢ z ^ 3 / Real.pi * (Real.exp (-z * ‖x - c‖) * ch a c x) ^ 2 ≤ (fun x => hydrogenState z (0, 0, 0) (x - c) * hydrogenState z (0, 0, 0) (x - c)) x
  simp only [hydrogenState_zero hz]
  --> ⊢ … ≤ √(z ^ 3 / Real.pi) * Real.exp (-z * ‖x - c‖) * (√(z ^ 3 / Real.pi) * Real.exp (-z * ‖x - c‖))
  rw [←sq,mul_pow (√_),Real.sq_sqrt (by positivity)]
  --> ⊢ z ^ 3 / Real.pi * (Real.exp (-z * ‖x - c‖) * ch a c x) ^ 2 ≤ z ^ 3 / Real.pi * Real.exp (-z * ‖x - c‖) ^ 2
  unfold ch
  --> ⊢ z ^ 3 / Real.pi * (Real.exp (-z * ‖x - c‖) * Real.exp (-a * ‖x - c‖ ^ 2)) ^ 2 ≤ …
  gcongr
  --> ⊢ Real.exp (-z * ‖x - c‖) * Real.exp (-a * ‖x - c‖ ^ 2) ≤ Real.exp (-z * ‖x - c‖)
  exact mul_le_of_le_one_right (by positivity) (Real.exp_le_one_iff.2 (by nlinarith [sq_nonneg ‖x-c‖]))
lemma fill (H:One.Facts) (ψ:Config 16→ℝ) (t:Test ψ) (P:Pauli 8 ψ) :
 (-8*lev-∑ i∈range 6,3*cT i*(cZ i/cT i)^2/8)*(∫ x,ψ x^2) ≤ ∑ i with spin 8 i=1,((∫ x,gradSqOf i ψ x)/2+∫ x,vv (x i)*ψ x^2) := by
  have Z (i) := div_pos (ps i).2.2 (ps i).2.1
  --> Z : ∀ (i : ℕ), 0 < cZ i / cT i
  refine le_trans ?_ (filling_squares (e:= -lev) (t:=range 6) (w:=fun i=>cT i*(3*(cZ i/cT i)^5/(8*Real.pi))) (f:=fun i x=>Real.exp (-(cZ i/cT i)*‖x-ce i‖)*ch (cA i) (ce i) x) 1 (by norm_num) P t wv ?_ ?_ ?_)
  --> ⊢ … ≤ (↑(spinCount 16 8 1) * -lev - ∑ a ∈ range 6, cT a * (3 * (cZ a / cT a) ^ 5 / (8 * Real.pi)) * ∫ (y : Space), (Real.exp (-(cZ a / cT a) * ‖y - ce a‖) * ch (cA a) (ce a) y) ^ 2) * ∫ (x : Config 16), ψ x ^ 2
  · refine mul_le_mul_of_nonneg_right (sub_le_sub (by norm_num [spinCount]) (sum_le_sum fun i _=>?_)) (by positivity)
    --> i : ℕ;  x✝ : i ∈ range 6
    --> ⊢ cT i * (3 * (cZ i / cT i) ^ 5 / (8 * Real.pi)) * ∫ (y : Space), (Real.exp (-(cZ i / cT i) * ‖y - ce i‖) * ch (cA i) (ce i) y) ^ 2 ≤ 3 * cT i * (cZ i / cT i) ^ 2 / 8
    have := (ps i).2.1
    --> this : 0 < cT i
    refine le_of_eq_of_le ?_ (mul_le_of_le_one_right (by positivity) (nb (ps i).1 (Z i) (ce i)))
    --> ⊢ … = 3 * cT i * (cZ i / cT i) ^ 2 / 8 * ((cZ i / cT i) ^ 3 / Real.pi * ∫ (x : Space), (Real.exp (-(cZ i / cT i) * ‖x - ce i‖) * ch (cA i) (ce i) x) ^ 2)
    generalize (∫ x:Space,(_:ℝ)) = J
    --> J : ℝ  ⊢ … * J = 3 * cT i * (cZ i / cT i) ^ 2 / 8 * ((cZ i / cT i) ^ 3 / Real.pi * J)
    ring
  --> ⊢ ∀ a ∈ range 6, Rapid fun x => Real.exp (-(cZ a / cT a) * ‖x - ce a‖) * ch (cA a) (ce a) x
  · intro i _; obtain ⟨a,b,c⟩ := ps i; unfold ch; /-> i : ℕ;  a✝ : i ∈ range 6;  a : 0 < cA i;  b : 0 < cT i;  c : 0 < cZ i  ⊢ Rapid fun x => Real.exp (-(cZ i / cT i) * ‖x - ce i‖) * Real.exp (-cA i * ‖x - ce i‖ ^ 2) -/ fun_prop (disch:=positivity)
  --> ⊢ ∀ a ∈ range 6, 0 ≤ cT a * (3 * (cZ a / cT a) ^ 5 / (8 * Real.pi))
  · intro i _; obtain ⟨a,b,c⟩ := ps i; /-> i : ℕ;  a✝ : i ∈ range 6;  a : 0 < cA i;  b : 0 < cT i;  c : 0 < cZ i  ⊢ 0 ≤ cT i * (3 * (cZ i / cT i) ^ 5 / (8 * Real.pi)) -/ positivity
  --> ⊢ ∀ (u : Space → ℝ), Test u → -lev * ∫ (y : Space), u y ^ 2 ≤ form₁ vv u u + ∑ a ∈ range 6, cT a * (3 * (cZ a / cT a) ^ 5 / (8 * Real.pi)) * (∫ (y : Space), Real.exp (-(cZ a / cT a) * ‖y - ce a‖) * ch (cA a) (ce a) y * u y) ^ 2
  intro u hu
  --> u : Space → ℝ;  hu : Test u
  choose D I L E using fun i=>loc (ps i).1 (Z i) (ce i) hu
  --> D : ℕ → Space → ℝ;  I : ∀ (i : ℕ), Integrable (D i) volume
  --> L : ∀ (i : ℕ), 0 ≤ (∫ (x : Space), D i x) + 3 * (cZ i / cT i) ^ 5 / (8 * Real.pi) * (∫ (x : Space), Real.exp (-(cZ i / cT i) * ‖x - ce i‖) * ch (cA i) (ce i) x * u x) ^ 2
  --> E : ∀ (i : ℕ) (x : Space), D i x = ch (cA i) (ce i) x ^ 2 * (gradSq u x / 2 + (3 * cA i + (cZ i / cT i) ^ 2 / 8 - 2 * cA i ^ 2 * ‖x - ce i‖ ^ 2 - cZ i / cT i / ‖x - ce i‖) * u x ^ 2)
  have A := sum_nonneg (s:=range 6) fun i _=>mul_nonneg (ps i).2.1.le (L i)
  --> A : 0 ≤ ∑ i ∈ range 6, cT i * ((∫ (x : Space), D i x) + 3 * (cZ i / cT i) ^ 5 / (8 * Real.pi) * (∫ (x : Space), Real.exp (-(cZ i / cT i) * ‖x - ce i‖) * ch (cA i) (ce i) x * u x) ^ 2)
  have G : Integrable (gradSq u) := by unfold gradSq; /-> ⊢ Integrable (fun x => ∑ k, pd (unit k) u x ^ 2) volume -/ fun_prop
  have B : ∫ x,∑ i∈range 6,cT i*D i x ≤ ∫ x,(gradSq u x/2+vv x*u x^2+lev*u x^2) := by
    refine integral_mono (integrable_finsetSum _ fun i _=>(I i).const_mul _) (by fun_prop) fun x=>?_
    --> x : Space  ⊢ ∑ i ∈ range 6, cT i * D i x ≤ gradSq u x / 2 + vv x * u x ^ 2 + lev * u x ^ 2
    have v : vv x= -∑ i∈range 6,cZ i/‖x-ce i‖ := by simp [vv,nuclei,sum_range_succ,cZ,ce,cY,cW,add_assoc]
    have e (i) : cT i*D i x=cT i*gg i ‖x-ce i‖*(gradSq u x/2)+(rr i ‖x-ce i‖-cZ i/‖x-ce i‖)*u x^2 := by
      rw [E,rr,cc,show gg i ‖x-ce i‖=ch (cA i) (ce i) x^2 from rfl]
      linear_combination (-ch (cA i) (ce i) x^2*cZ i/‖x-ce i‖*u x^2)*mul_inv_cancel₀ (ps i).2.1.ne'
    simp only [e,v,sum_add_distrib,←sum_mul,sum_sub_distrib]
    --> ⊢ (∑ i ∈ range 6, cT i * gg i ‖x - ce i‖) * (gradSq u x / 2) + (∑ x_1 ∈ range 6, rr x_1 ‖x - ce x_1‖ - ∑ x_1 ∈ range 6, cZ x_1 / ‖x - ce x_1‖) * u x ^ 2 ≤ gradSq u x / 2 + (-∑ x_1 ∈ range 6, cZ x_1 / ‖x - ce x_1‖) * u x ^ 2 + lev * u x ^ 2
    have : 0≤gradSq u x := by unfold gradSq; /-> ⊢ 0 ≤ ∑ k, pd (unit k) u x ^ 2 -/ positivity
    linarith [mul_le_mul_of_nonneg_right (ok H x).1 (sq_nonneg (u x)),mul_le_mul_of_nonneg_right (ok H x).2 this]
  rw [integral_finsetSum _ fun i _=>(I i).const_mul _] at B
  --> B : ∑ i ∈ range 6, ∫ (a : Space), cT i * D i a ∂volume ≤ …
  simp (disch:=fun_prop) only [integral_add,integral_div,integral_const_mul] at B
  --> B : ∑ x ∈ range 6, cT x * ∫ (a : Space), D x a ∂volume ≤ ((∫ (a : Space), gradSq u a) / 2 + ∫ (a : Space), vv a * u a ^ 2) + lev * ∫ (a : Space), u a ^ 2
  rw [form₁_self wv hu.trial]
  --> ⊢ -lev * ∫ (y : Space), u y ^ 2 ≤ ((∫ (x : Space), gradSq u x) / 2 + ∫ (x : Space), vv x * u x ^ 2) + …
  simp only [mul_add,sum_add_distrib,mul_assoc] at A ⊢
  --> A : 0 ≤ (∑ x ∈ range 6, cT x * ∫ (x_1 : Space), D x x_1) + ∑ x ∈ range 6, cT x * (3 * (cZ x / cT x) ^ 5 / (8 * Real.pi) * (∫ (x_1 : Space), Real.exp (-(cZ x / cT x) * ‖x_1 - ce x‖) * (ch (cA x) (ce x) x_1 * u x_1)) ^ 2)
  --> ⊢ -lev * ∫ (y : Space), u y ^ 2 ≤ … + ∑ x ∈ range 6, cT x * (3 * (cZ x / cT x) ^ 5 / (8 * Real.pi) * (∫ (y : Space), Real.exp (-(cZ x / cT x) * ‖y - ce x‖) * (ch (cA x) (ce x) y * u y)) ^ 2)
  linarith
end
end QM
end

-- Module Two
section
namespace QM
open Finset
set_option maxHeartbeats 1500000
set_option synthInstance.maxSize 2000
noncomputable section
abbrev MM (n) := molecule n 8 nuclei
lemma RG (n) : Regular (MM n) := regular_molecule _ _ _
abbrev LL : Fin 16 := Fin.last 15
def SS := Slice.several (Fin.castSucc (n:=15)) (Fin.castSucc_injective _)
lemma sg (x) : SS.get x=fun a=>x a.castSucc := rfl
lemma se (y) : SS.embed y=∑ a:Fin 15,Pi.single a.castSucc (y a) := by simp [SS,Slice.several,Slice.one]
lemma su (a k) : SS.embed (unitOf a k)=unitOf a.castSucc k := by
  rw [se,sum_eq_single a] <;> simp +contextual [unitOf]
lemma sl (x y) : SS.put x y LL=x LL := by
  simp only [Slice.put,se,Pi.add_apply,Finset.sum_apply,LL,Pi.single_eq_of_ne (Fin.castSucc_ne_last _).symm,sum_const_zero,add_zero]
def hh (ψ:Config 16→ℝ) (i:Fin 16) := (∫ x,gradSqOf i ψ x)/2+∫ x,vv (x i)*ψ x^2
def rep (x:Config 16) := ∑ j∈Iio LL,1/‖x LL-x j‖
lemma spl {ψ} (t:Test ψ) : ∃ q:(Config 15→ℝ)→ℝ,(∀ u,Test u→q u=(MM 15).energy u) ∧ SS.Lifts ψ q ((MM 16).energy ψ-hh ψ LL-∫ x,rep x*ψ x^2) := by
  have A (a) : SS.Lifts ψ (fun u=>∫ y,gradSqOf a u y) (∫ x,gradSqOf a.castSucc ψ x) := by
    simpa only [one_mul,SS] using lifts_gradSqOf t (Fin.castSucc_injective 15) a (w:=fun _=>1) (by fun_prop)
  have B := (Slice.Lifts.sum univ fun a _=>(A a).div_const (2*1)).add (SS.lifts_mean t.rapid (RG 15).weight)
  --> B : SS.Lifts ψ (fun u => ∑ a, (∫ (y : Config 15), gradSqOf a u y) / (2 * 1) + ∫ (y : Config 15), (MM 15).potential y * u y ^ 2) (∑ a, (∫ (x : Config (15 + 1)), gradSqOf a.castSucc ψ x) / (2 * 1) + ∫ (x : Config (15 + 1)), (MM 15).potential (SS.get x) * ψ x ^ 2)
  refine ⟨_,fun u h=>(energy_eq (RG 15).weight h.trial).symm,B.1,B.2.trans ?_⟩
  --> ⊢ ∑ a, (∫ (x : Config (15 + 1)), gradSqOf a.castSucc ψ x) / (2 * 1) + ∫ (x : Config (15 + 1)), (MM 15).potential (SS.get x) * ψ x ^ 2 = (MM 16).energy ψ - hh ψ LL - ∫ (x : Config 16), rep x * ψ x ^ 2
  have p (x) : (MM 15).potential (SS.get x)=(MM 16).potential x-vv (x LL)-rep x := by
    simp only [molecule,coulomb,sg,vv,rep,LL]
    --> ⊢ ∑ x_1, (∑ x_2 < x_1, 1 / ‖x x_1.castSucc - x x_2.castSucc‖ - (List.map (fun n => n.1 / ‖x x_1.castSucc - n.2‖) nuclei).sum) + nuclearRepulsion nuclei = ∑ i, (∑ j < i, 1 / ‖x i - x j‖ - (List.map (fun n => n.1 / ‖x i - n.2‖) nuclei).sum) + nuclearRepulsion nuclei - -(List.map (fun n => n.1 / ‖x (Fin.last 15) - n.2‖) nuclei).sum - ∑ x_1 < Fin.last 15, 1 / ‖x (Fin.last 15) - x x_1‖
    rw [Fin.sum_univ_castSucc (n:=15)]
    --> ⊢ … = ∑ i, (∑ j < i.castSucc, 1 / ‖x i.castSucc - x j‖ - (List.map (fun n => n.1 / ‖x i.castSucc - n.2‖) nuclei).sum) + (∑ j < Fin.last 15, 1 / ‖x (Fin.last 15) - x j‖ - …) + nuclearRepulsion nuclei - -(List.map (fun n => n.1 / ‖x (Fin.last 15) - n.2‖) nuclei).sum - …
    simp only [Fin.Iio_castSucc,sum_map,Fin.coe_castSuccEmb]; /-> ⊢ … = ∑ x_1, (∑ x_2 < x_1, 1 / ‖x x_1.castSucc - x x_2.castSucc‖ - (List.map (fun n => n.1 / ‖x x_1.castSucc - n.2‖) nuclei).sum) + … + nuclearRepulsion nuclei - … - ∑ j < Fin.last 15, 1 / ‖x (Fin.last 15) - x j‖ -/ ring
  have w := (RG 16).weight
  --> w : Weight (MM 16).potential
  have w1 : Integrable fun x=>vv (x LL)*ψ x^2 := by
    simp only [vv,nuclei,List.map,List.sum_cons,List.sum_nil]; /-> ⊢ Integrable (fun x => -(4 / ‖x LL - !₂[0, 3.169, 0.577]‖ + (5 / ‖x LL - !₂[0, 0, -0.973]‖ + (4 / ‖x LL - !₂[0, -3.169, 0.577]‖ + (1 / ‖x LL - !₂[0, 5.398, 1.756]‖ + (1 / ‖x LL - !₂[0, 0, -3.266]‖ + (1 / ‖x LL - !₂[0, -5.398, 1.756]‖ + 0)))))) * ψ x ^ 2) volume -/ fun_prop
  have w2 : Weight rep := by unfold rep; /-> ⊢ Weight fun x => ∑ j < LL, 1 / ‖x LL - x j‖ -/ fun_prop
  rw [energy_eq w t.trial,Fin.sum_univ_castSucc (n:=15)]
  --> ⊢ … = (∑ i, (∫ (x : Config 16), gradSqOf i.castSucc ψ x) / (2 * (MM 16).mass i.castSucc) + (∫ (x : Config 16), gradSqOf (Fin.last 15) ψ x) / (2 * (MM 16).mass (Fin.last 15)) + ∫ (x : Fin 16 → Space), (MM 16).potential x * ψ x ^ 2) - hh ψ LL - ∫ (x : Config 16), rep x * ψ x ^ 2
  have w3 : Integrable fun x=>(MM 16).potential x*ψ x^2 := by fun_prop
  simp only [p,sub_mul,hh,show ∀ i,(MM 16).mass i=1 from fun _=>rfl]
  --> ⊢ … + ∫ (x : Config (15 + 1)), (MM 16).potential x * ψ x ^ 2 - vv (x LL) * ψ x ^ 2 - rep x * ψ x ^ 2 = (∑ x, (∫ (x_1 : Config 16), gradSqOf x.castSucc ψ x_1) / (2 * 1) + … / (2 * 1) + …) - ((∫ (x : Config 16), gradSqOf LL ψ x) / 2 + ∫ (x : Config 16), vv (x LL) * ψ x ^ 2) - ∫ (x : Config 16), rep x * ψ x ^ 2
  rw [integral_sub (by exact w3.sub w1) (by fun_prop),integral_sub w3 w1]; /-> ⊢ … + (((∫ (a : Fin 16 → Space), (MM 16).potential a * ψ a ^ 2) - ∫ (a : Fin 16 → Space), vv (a LL) * ψ a ^ 2) - ∫ (a : Config (15 + 1)), rep a * ψ a ^ 2) = … -/ ring
lemma upp (b:ℝ) (H:∀ ψ:Config 16→ℝ,Test ψ→Pauli 8 ψ→b*(∫ x,ψ x^2)≤∑ i with spin 8 i=1,hh ψ i) : (MM 15).groundEnergy+b/8≤(MM 16).groundEnergy := by
  refine (RG 16).le_groundEnergy_iff.2 fun ψ t P=>?_
  --> ψ : (Fin 16 → Space) → ℝ;  t : Test ψ;  P : (MM 16).Allowed ψ
  --> ⊢ ((MM 15).groundEnergy + b / 8) * ∫ (x : Fin 16 → Space), ψ x ^ 2 ≤ (MM 16).energy ψ
  obtain ⟨q,e,l⟩ := spl t
  --> q : (Config 15 → ℝ) → ℝ;  e : ∀ (u : Config 15 → ℝ), Test u → q u = (MM 15).energy u
  --> l : SS.Lifts ψ q ((MM 16).energy ψ - hh ψ LL - ∫ (x : Config 16), rep x * ψ x ^ 2)
  have A := ((SS.lifts_sq t.rapid).const_mul (MM 15).groundEnergy).le l fun x=>by
    --> x : Config (15 + 1)
    --> ⊢ (MM 15).groundEnergy * ∫ (y : Config 15), (fun y => ψ (SS.put x y)) y ^ 2 ≤ q fun y => ψ (SS.put x y)
    rw [e _ (SS.test t x)]
    --> ⊢ … ≤ (MM 15).energy fun y => ψ (SS.put x y)
    exact (RG 15).le_groundEnergy_iff.1 le_rfl _ (SS.test t x) (Slice.several_pauli _ P x fun _ _ h=>h)
  --> A : (MM 15).groundEnergy * ∫ (x : Config (15 + 1)), ψ x ^ 2 ≤ (MM 16).energy ψ - hh ψ LL - ∫ (x : Config 16), rep x * ψ x ^ 2
  have B := H ψ t P
  --> B : b * ∫ (x : Config 16), ψ x ^ 2 ≤ ∑ i with spin 8 i = 1, hh ψ i
  rw [sum_eq_card_nsmul (b:=hh ψ LL),show #{i:Fin 16|spin 8 i=1}=8 by decide,nsmul_eq_mul] at B
  --> B : b * ∫ (x : Config 16), ψ x ^ 2 ≤ ↑8 * hh ψ LL
  · have : 0≤∫ x,rep x*ψ x^2 := by unfold rep; /-> ⊢ 0 ≤ ∫ (x : Config 16), (∑ j < LL, 1 / ‖x LL - x j‖) * ψ x ^ 2 -/ positivity
    push_cast at B; /-> B : b * ∫ (x : Config 16), ψ x ^ 2 ≤ 8 * hh ψ LL -/ linarith
  --> ⊢ ∀ a ∈ {i | spin 8 i = 1}, hh ψ a = hh ψ LL
  intro i hi
  --> i : Fin 16;  hi : i ∈ {i | spin 8 i = 1}  ⊢ hh ψ i = hh ψ LL
  have X := Exchanges.of_pauli (up:=8) P (i:=LL) (j:=i) (by revert i; /-> ⊢ ∀ i ∈ {i | spin 8 i = 1}, ↑LL < 8 ↔ ↑i < 8 -/ decide)
  --> X : Exchanges (Equiv.swap LL i) ψ
  have a := X.gradSqOf_eq LL
  --> a : ∫ (x : Config 16), gradSqOf ((Equiv.swap LL i) LL) ψ x = ∫ (x : Config 16), gradSqOf LL ψ x
  have c := X.mean_eq fun x=>vv (x LL)
  --> c : ∫ (x : Fin 16 → Space), vv ((x ∘ ⇑(Equiv.swap LL i)) LL) * ψ x ^ 2 = ∫ (x : Config 16), vv (x LL) * ψ x ^ 2
  simp only [Function.comp,Equiv.swap_apply_left] at a c
  --> a : ∫ (x : Config 16), gradSqOf i ψ x = ∫ (x : Config 16), gradSqOf LL ψ x
  --> c : ∫ (x : Fin 16 → Space), vv (x i) * ψ x ^ 2 = ∫ (x : Config 16), vv (x LL) * ψ x ^ 2
  rw [hh,a,c,hh]
lemma esc {n} (c:ℝ) (u) : (MM n).energy (fun x=>c*u x)=c^2*(MM n).energy u := by
  simp only [←form_self,form,pd_const_mul,←integral_const_mul,mul_add,mul_sum]
  --> ⊢ ∫ (x : Config n), ∑ x_1, ∑ x_2, c * pd (unitOf x_1 x_2) u x * (c * pd (unitOf x_1 x_2) u x) / (2 * (MM n).mass x_1) + (MM n).potential x * (c * u x * (c * u x)) = ∫ (a : Config n), ∑ x, ∑ i, c ^ 2 * (pd (unitOf x i) u a * pd (unitOf x i) u a / (2 * (MM n).mass x)) + c ^ 2 * ((MM n).potential a * (u a * u a))
  congr 1; ext x; congr 1
  --> x : Config n
  --> ⊢ … = ∑ x_1, ∑ i, c ^ 2 * (pd (unitOf x_1 i) u x * pd (unitOf x_1 i) u x / (2 * (MM n).mass x_1))
  · exact sum_congr rfl fun _ _=>sum_congr rfl fun _ _=>by ring
  --> x : Config n
  --> ⊢ (MM n).potential x * (c * u x * (c * u x)) = c ^ 2 * ((MM n).potential x * (u x * u x))
  · ring
lemma far {e:ℝ} (he:0<e) (R:ℝ) : ∃ f:Space→ℝ,Test f ∧ 0<∫ x,f x^2 ∧ (∫ x,gradSq f x)≤e*∫ x,f x^2 ∧ ∀ x,f x≠0→R<‖x‖ := by
  let b : ContDiffBump (0:Space) := ⟨1,2,by norm_num,by norm_num⟩
  have T : Test (b:Space→ℝ) := ⟨b.contDiff,b.hasCompactSupport⟩
  have b0 : b 0=1 := b.one_of_mem_closedBall (by simp [b])
  generalize (b:Space→ℝ)=g at T b0
  --> g : Space → ℝ;  T : Test g;  b0 : g 0 = 1
  have p : 0<∫ x,g x^2 := integral_pos_of_integrable_nonneg_nonzero (x:=0) (T.1.continuous.pow 2) (by fun_prop) (fun _=>sq_nonneg _) (by simp [b0])
  have ev : ∀ᶠ t:ℝ in nhds 0,t^2*(∫ x,gradSq g x)<e*∫ x,g x^2 := ContinuousAt.eventually_lt (by fun_prop) (by fun_prop) (by simpa using mul_pos he p)
  obtain ⟨t,t0,ht⟩ := ev.exists_gt
  --> t : ℝ;  t0 : 0 < t;  ht : t ^ 2 * ∫ (x : Space), gradSq g x < e * ∫ (x : Space), g x ^ 2
  obtain ⟨K,_,hK⟩ := T.2.exists_pos_le_norm
  --> K : ℝ;  left✝ : 0 < K;  hK : ∀ (x : Space), K ≤ ‖x‖ → g x = 0
  obtain ⟨a,ha⟩ := NormedSpace.exists_lt_norm ℝ Space (K+t*R)
  --> a : Space;  ha : K + t * R < ‖a‖
  have S := similarity₁ (.refl ℝ Space) a t0
  --> S : ∀ (f : Space → ℝ), ∫ (y : Space), f (t • (LinearIsometryEquiv.refl ℝ Space) y + a) = (∫ (y : Space), f y) / t ^ 3 ∧ (Test f → Test fun y => f (t • (LinearIsometryEquiv.refl ℝ Space) y + a)) ∧ ∀ (y : Space), gradSq (fun y => f (t • (LinearIsometryEquiv.refl ℝ Space) y + a)) y = t ^ 2 * gradSq f (t • (LinearIsometryEquiv.refl ℝ Space) y + a)
  refine ⟨_,(S g).2.1 T,?_,?_,fun x h=>?_⟩
  --> ⊢ 0 < ∫ (x : Space), g (t • (LinearIsometryEquiv.refl ℝ Space) x + a) ^ 2
  · rw [(S fun x=>g x^2).1]; /-> ⊢ 0 < (∫ (y : Space), g y ^ 2) / t ^ 3 -/ positivity
  --> ⊢ ∫ (x : Space), gradSq (fun y => g (t • (LinearIsometryEquiv.refl ℝ Space) y + a)) x ≤ e * ∫ (x : Space), g (t • (LinearIsometryEquiv.refl ℝ Space) x + a) ^ 2
  · simp only [(S g).2.2]
    --> ⊢ ∫ (x : Space), t ^ 2 * gradSq g … ≤ e * ∫ (x : Space), g (t • (LinearIsometryEquiv.refl ℝ Space) x + a) ^ 2
    rw [integral_const_mul,(S fun x=>g x^2).1,(S (gradSq g)).1,←mul_div_assoc,←mul_div_assoc]
    --> ⊢ (t ^ 2 * ∫ (y : Space), gradSq g y) / t ^ 3 ≤ (e * ∫ (y : Space), g y ^ 2) / t ^ 3
    exact div_le_div_of_nonneg_right ht.le (by positivity)
  --> x : Space;  h : g (t • (LinearIsometryEquiv.refl ℝ Space) x + a) ≠ 0
  · contrapose! h
    --> h : ‖x‖ ≤ R  ⊢ g (t • (LinearIsometryEquiv.refl ℝ Space) x + a) = 0
    apply hK (t•x+a)
    --> ⊢ K ≤ ‖t • x + a‖
    have := norm_sub_le (t•x+a) (t•x)
    --> this : ‖t • x + a - t • x‖ ≤ ‖t • x + a‖ + ‖t • x‖
    simp [norm_smul,abs_of_pos t0] at this
    --> this : ‖a‖ ≤ ‖t • x + a‖ + t * ‖x‖
    nlinarith
def sn (i:Fin 16) : ℤ := if i=LL then 1 else -1
open Equiv in
lemma comb : ∀ a b i:Fin 16,a≠b→(a.val<8↔b.val<8)→8 ≤ i.val→
 (sn i= -sn (swap a b i) ∧ ∀ k,swap a b (swap i LL k)=swap (swap a b i) LL k) ∨
 (sn i=sn (swap a b i) ∧ ∃ c∈[a,b],∃ d∈[b,i],c≠LL ∧ d≠LL ∧ c≠d ∧ (c.val<8↔d.val<8) ∧ ∀ k,swap a b (swap i LL k)=swap (swap a b i) LL (swap c d k)) := by
  intro a b; /-> a b : Fin 16  ⊢ ∀ (i : Fin 16), … -/ fin_cases a <;> revert b <;> decide +kernel
lemma asy {F:Config 16→ℝ} {R E:ℝ} (t:Test F) (p:0<∫ x,F x^2) (e:(MM 16).energy F≤E*∫ x,F x^2)
 (s:∀ x,F x≠0→∀ j,j≠LL→‖x j‖+1≤‖x LL‖)
 (P:∀ c d,c≠LL→d≠LL→c≠d→(c.val<8↔d.val<8)→∀ x,F (x∘Equiv.swap c d)= -F x) : (MM 16).groundEnergy≤E := by
  let G (i:Fin 16) (x:Config 16) := F (x∘Equiv.swap i LL)
  let I : Finset (Fin 16) := {i|8 ≤ i.val}
  have T (i) : Test (G i) := ⟨t.1.comp (contDiff_pi.2 fun j=>contDiff_apply ℝ Space _),t.2.comp_homeomorph (⟨⟨fun x=>x∘Equiv.swap i LL,fun x=>x∘Equiv.swap i LL,fun x=>by funext k; simp,fun x=>by funext k; simp⟩,continuous_pi fun _=>continuous_apply _,continuous_pi fun _=>continuous_apply _⟩ : Config 16≃ₜConfig 16)⟩
  have Z (i j) (h:i≠j) (x:Config 16) (l:‖x i‖≤‖x j‖) : G i x=0 ∧ ∀ v,pd v (G i) x=0 := by
    have ev : ∀ᶠ y:Config 16 in nhds x,‖y i‖<‖y j‖+1 := ContinuousAt.eventually_lt (Continuous.continuousAt (by fun_prop)) (Continuous.continuousAt (by fun_prop)) (by linarith)
    have z : G i=ᶠ[nhds x] fun _=>0 := ev.mono fun y k=>by
      --> y : Config 16;  k : ‖y i‖ < ‖y j‖ + 1  ⊢ G i y = (fun x => 0) y
      by_contra n
      --> n : ¬G i y = (fun x => 0) y  ⊢ False
      have := s _ n (Equiv.swap i LL j) (by rw [Ne,Equiv.swap_apply_eq_iff,Equiv.swap_apply_right]; /-> ⊢ ¬j = i -/ exact h.symm)
      --> this : ‖(y ∘ ⇑(Equiv.swap i LL)) ((Equiv.swap i LL) j)‖ + 1 ≤ ‖(y ∘ ⇑(Equiv.swap i LL)) LL‖
      simp only [Function.comp,Equiv.swap_apply_self,Equiv.swap_apply_right] at this; /-> this : ‖y j‖ + 1 ≤ ‖y i‖ -/ linarith
    --> z : G i =ᶠ[nhds x] fun x => 0
    exact ⟨z.eq_of_nhds,by simp [pd,z.fderiv_eq]⟩
  have A (i j) : (∫ x,G i x*G j x)=(if i=j then ∫ x,F x^2 else 0) ∧ form (MM 16) (G i) (G j)=if i=j then (MM 16).energy F else 0 := by
    split_ifs with h
    --> h : i = j
    --> ⊢ ∫ (x : Config 16), G i x * G j x = ∫ (x : Config 16), F x ^ 2 ∧ form (MM 16) (G i) (G j) = (MM 16).energy F
    · subst h
      --> ⊢ ∫ (x : Config 16), G i x * G i x = ∫ (x : Config 16), F x ^ 2 ∧ form (MM 16) (G i) (G i) = (MM 16).energy F
      refine ⟨by simp only [←sq]; exact integral_relabel _ fun x=>F x^2,?_⟩
      --> ⊢ form (MM 16) (G i) (G i) = (MM 16).energy F
      rw [←form_self,form,form]; symm
      --> ⊢ ∫ (x : Config 16), ∑ i, ∑ k, pd (unitOf i k) F x * pd (unitOf i k) F x / (2 * (MM 16).mass i) + (MM 16).potential x * (F x * F x) = ∫ (x : Config 16), ∑ i_1, ∑ k, pd (unitOf i_1 k) (G i) x * pd (unitOf i_1 k) (G i) x / (2 * (MM 16).mass i_1) + (MM 16).potential x * (G i x * G i x)
      rw [←integral_relabel (Equiv.swap i LL)]
      --> ⊢ ∫ (x : Config 16), ∑ i_1, ∑ k, pd (unitOf i_1 k) F (x ∘ ⇑(Equiv.swap i LL)) * pd (unitOf i_1 k) F (x ∘ ⇑(Equiv.swap i LL)) / (2 * (MM 16).mass i_1) + (MM 16).potential (x ∘ ⇑(Equiv.swap i LL)) * (F (x ∘ ⇑(Equiv.swap i LL)) * F (x ∘ ⇑(Equiv.swap i LL))) = …
      congr 1; ext x
      --> x : Config 16
      --> ⊢ ∑ i_1, ∑ k, pd (unitOf i_1 k) F (x ∘ ⇑(Equiv.swap i LL)) * pd (unitOf i_1 k) F (x ∘ ⇑(Equiv.swap i LL)) / (2 * (MM 16).mass i_1) + (MM 16).potential (x ∘ ⇑(Equiv.swap i LL)) * (F (x ∘ ⇑(Equiv.swap i LL)) * F (x ∘ ⇑(Equiv.swap i LL))) = ∑ i_1, ∑ k, pd (unitOf i_1 k) (G i) x * pd (unitOf i_1 k) (G i) x / (2 * (MM 16).mass i_1) + (MM 16).potential x * (G i x * G i x)
      rw [molecule_potential_comp]; congr 1
      --> ⊢ ∑ i_1, ∑ k, pd (unitOf i_1 k) F (x ∘ ⇑(Equiv.swap i LL)) * pd (unitOf i_1 k) F (x ∘ ⇑(Equiv.swap i LL)) / (2 * (MM 16).mass i_1) = ∑ i_1, ∑ k, pd (unitOf i_1 k) (G i) x * pd (unitOf i_1 k) (G i) x / (2 * (MM 16).mass i_1)
      refine Fintype.sum_equiv (Equiv.swap i LL) _ _ fun a=>?_
      --> a : Fin 16
      --> ⊢ ∑ k, pd (unitOf a k) F (x ∘ ⇑(Equiv.swap i LL)) * pd (unitOf a k) F (x ∘ ⇑(Equiv.swap i LL)) / (2 * (MM 16).mass a) = ∑ k, pd (unitOf ((Equiv.swap i LL) a) k) (G i) x * pd (unitOf ((Equiv.swap i LL) a) k) (G i) x / (2 * (MM 16).mass ((Equiv.swap i LL) a))
      simp only [G,pd_relabel,molecule]
    --> h : ¬i = j  ⊢ ∫ (x : Config 16), G i x * G j x = 0 ∧ form (MM 16) (G i) (G j) = 0
    · rcases (⟨⟩:True)
      constructor <;> refine integral_eq_zero_of_ae (.of_forall fun x=>?_) <;> rcases (le_total ‖x i‖ ‖x j‖).imp (Z i j h x) (Z j i (Ne.symm h) x) with k|k <;> simp [k.1,k.2]
  have S (c:ℝ) : ∑ i∈I,∑ j∈I,(sn i:ℝ)*(if i=j then c else 0)*sn j=8*c := by
    rw [sum_eq_card_nsmul (b:=c),show #I=8 by decide]; /-> ⊢ 8 • c = 8 * c -/ simp
    --> ⊢ ∀ a ∈ I, ∑ j ∈ I, (↑(sn a) * if a = j then c else 0) * ↑(sn j) = c
    intro i h; simp [h]; unfold sn; /-> i : Fin 16;  h : i ∈ I  ⊢ ↑(if i = LL then 1 else -1) * c * ↑(if i = LL then 1 else -1) = c -/ split_ifs <;> simp
  let Φ (x) := ∑ i∈I,(sn i:ℝ)*G i x
  have TT : Test Φ := by unfold Φ; clear_value G; /-> ⊢ Test fun x => ∑ i ∈ I, ↑(sn i) * G i x -/ fun_prop
  have N : ∫ x,Φ x^2=8*∫ x,F x^2 := by
    simp only [sq (Φ _)]
    --> ⊢ ∫ (x : Config 16), Φ x * Φ x = 8 * ∫ (x : Config 16), F x ^ 2
    rw [integral_sum_mul_sum I I _ _ fun i _ j _=>(T i).memLp.integrable_mul (T j).memLp]
    --> ⊢ ∑ i ∈ I, ∑ j ∈ I, (↑(sn i) * ∫ (x : Config 16), G i x * G j x) * ↑(sn j) = 8 * ∫ (x : Config 16), F x ^ 2
    simp only [(A _ _).1,S]
  have PP : Pauli 8 Φ := by
    intro a b n h x
    --> a b : Fin 16;  n : a ≠ b;  h : ↑a < 8 ↔ ↑b < 8;  x : Fin 16 → Space
    --> ⊢ Φ (x ∘ ⇑(Equiv.swap a b)) = -Φ x
    simp only [Φ,←sum_neg_distrib]
    --> ⊢ ∑ i ∈ I, ↑(sn i) * G i (x ∘ ⇑(Equiv.swap a b)) = ∑ x_1 ∈ I, -(↑(sn x_1) * G x_1 x)
    refine sum_equiv (Equiv.swap a b) (fun i=>?_) fun i hi=>?_
    --> i : Fin 16  ⊢ i ∈ I ↔ (Equiv.swap a b) i ∈ I
    · simp only [I,mem_filter,mem_univ,true_and,Equiv.swap_apply_def]; /-> ⊢ 8 ≤ ↑i ↔ 8 ≤ ↑(if i = a then b else if i = b then a else i) -/ split_ifs <;> omega
    --> i : Fin 16;  hi : i ∈ I
    --> ⊢ ↑(sn i) * G i (x ∘ ⇑(Equiv.swap a b)) = -(↑(sn ((Equiv.swap a b) i)) * G ((Equiv.swap a b) i) x)
    rcases comb a b i n h (mem_filter.1 hi).2 with ⟨u,v⟩|⟨u,c,_,d,_,c1,d1,cd,w,v⟩
    --> u : sn i = -sn ((Equiv.swap a b) i)
    --> v : ∀ (k : Fin 16), (Equiv.swap a b) ((Equiv.swap i LL) k) = (Equiv.swap ((Equiv.swap a b) i) LL) k
    · simp only [G,Function.comp_def,v,u]; /-> ⊢ (↑(-sn ((Equiv.swap a b) i)) * F fun x_1 => x ((Equiv.swap ((Equiv.swap a b) i) LL) x_1)) = -(↑(sn ((Equiv.swap a b) i)) * F fun x_1 => x ((Equiv.swap ((Equiv.swap a b) i) LL) x_1)) -/ simp
    --> u : sn i = sn ((Equiv.swap a b) i);  c : Fin 16;  left✝¹ : c ∈ [a, b];  d : Fin 16
    --> left✝ : d ∈ [b, i];  c1 : c ≠ LL;  d1 : d ≠ LL;  cd : c ≠ d;  w : ↑c < 8 ↔ ↑d < 8
    --> v : ∀ (k : Fin 16), (Equiv.swap a b) ((Equiv.swap i LL) k) = (Equiv.swap ((Equiv.swap a b) i) LL) ((Equiv.swap c d) k)
    · have := P c d c1 d1 cd w (x∘Equiv.swap (Equiv.swap a b i) LL)
      --> this : F ((x ∘ ⇑(Equiv.swap ((Equiv.swap a b) i) LL)) ∘ ⇑(Equiv.swap c d)) = -F (x ∘ ⇑(Equiv.swap ((Equiv.swap a b) i) LL))
      simp only [Function.comp_def] at this
      --> this : (F fun x_1 => x (… ((Equiv.swap c d) x_1))) = -F fun x_1 => x (… x_1)
      simp only [G,Function.comp_def,v,u,this,mul_neg]
  refine (RG 16).groundEnergy_le (TT.admits PP) (by linarith) ?_
  --> ⊢ (MM 16).energy Φ ≤ E * ∫ (x : Config 16), Φ x ^ 2
  rw [N,←form_self,form_sum_sum (RG 16).weight I I _ _ (fun i _=>(T i).trial) fun i _=>(T i).trial]
  --> ⊢ ∑ i ∈ I, ∑ j ∈ I, ↑(sn i) * form (MM 16) (G i) (G j) * ↑(sn j) ≤ E * (8 * ∫ (x : Config 16), F x ^ 2)
  simp only [(A _ _).2,S]; /-> ⊢ 8 * (MM 16).energy F ≤ E * (8 * ∫ (x : Config 16), F x ^ 2) -/ linarith
lemma low : (MM 16).groundEnergy≤(MM 15).groundEnergy := by
  refine (RG 15).le_groundEnergy_iff_states.2 fun ψ ⟨sm,cp,P,n⟩=>le_of_forall_pos_le_add fun e he=>?_
  --> ψ : (Fin 15 → Space) → ℝ;  x✝ : (MM 15).IsState ψ;  sm : ContDiff ℝ (↑⊤) ψ;  cp : HasCompactSupport ψ
  --> P : (MM 15).Allowed ψ;  n : ∫ (x : Fin 15 → Space), ψ x ^ 2 = 1;  e : ℝ;  he : 0 < e
  --> ⊢ (MM 16).groundEnergy ≤ (MM 15).energy ψ + e
  obtain ⟨K,K0,hK⟩ := cp.exists_pos_le_norm
  --> K : ℝ;  K0 : 0 < K;  hK : ∀ (x : Fin 15 → Space), K ≤ ‖x‖ → ψ x = 0
  have e0 : 0<30/e := by positivity
  obtain ⟨f,t,p,k,s⟩ := far he (K+1+30/e)
  --> f : Space → ℝ;  t : Test f;  p : 0 < ∫ (x : Space), f x ^ 2
  --> k : ∫ (x : Space), gradSq f x ≤ e * ∫ (x : Space), f x ^ 2
  --> s : ∀ (x : Space), f x ≠ 0 → K + 1 + 30 / e < ‖x‖
  obtain ⟨J,J0,hJ⟩ := t.2.exists_pos_le_norm
  --> J : ℝ;  J0 : 0 < J;  hJ : ∀ (x : Space), J ≤ ‖x‖ → f x = 0
  let F (x:Config 16) := f (x LL)*ψ (SS.get x)
  have b (x) (h:F x≠0) (j) (hj:j≠LL) : ‖x j‖<K := by
    obtain ⟨a,rfl⟩ := Fin.exists_castSucc_eq.2 hj
    --> a : Fin 15;  hj : a.castSucc ≠ LL  ⊢ ‖x a.castSucc‖ < K
    exact (norm_le_pi_norm (SS.get x) a).trans_lt (not_le.1 (mt (hK _) (right_ne_zero_of_mul h)))
  have T : Test F := by
    refine ⟨(t.1.comp (contDiff_apply ℝ Space LL)).mul (sm.comp SS.get.contDiff),.intro (isCompact_closedBall 0 (K+J)) fun x h=>?_⟩
    --> x : Config 16;  h : x ∉ Metric.closedBall 0 (K + J)  ⊢ F x = 0
    contrapose! h
    --> h : F x ≠ 0  ⊢ x ∈ Metric.closedBall 0 (K + J)
    rw [mem_closedBall_zero_iff,pi_norm_le_iff_of_nonneg (by positivity)]
    --> ⊢ ∀ (i : Fin 16), ‖x i‖ ≤ K + J
    intro j; by_cases q:j=LL
    --> j : Fin 16;  q : j = LL  ⊢ ‖x j‖ ≤ K + J
    · rw [q]; /-> ⊢ ‖x LL‖ ≤ K + J -/ linarith [not_le.1 (mt (hJ _) (left_ne_zero_of_mul h))]
    --> j : Fin 16;  q : ¬j = LL  ⊢ ‖x j‖ ≤ K + J
    · linarith [b x h j q]
  have u1 (x y) : F (SS.put x y)=f (x LL)*ψ y := by
    simp only [F,sl]; /-> ⊢ f (x LL) * ψ (SS.get (SS.put x y)) = f (x LL) * ψ y -/ simp [Slice.put,SS.get_embed]
  have u2 (x y) : F (Function.update x LL y)=ψ (SS.get x)*f y := by
    simp only [F,sg,LL,Function.update_self,Function.update_of_ne (Fin.castSucc_ne_last _),mul_comm]
  apply asy (R:=0) T
  --> ⊢ 0 < ∫ (x : Config 16), F x ^ 2
  · obtain ⟨y,hy⟩ : ∃ y,f y≠0 := by by_contra! h; /-> h : ∀ (y : Space), f y = 0  ⊢ False -/ simp [h] at p
    obtain ⟨z,hz⟩ : ∃ y,ψ y≠0 := by by_contra! h; /-> h : ∀ (y : Fin 15 → Space), ψ y = 0  ⊢ False -/ simp [h] at n
    exact integral_pos_of_integrable_nonneg_nonzero (x:=SS.put (fun _=>y) z) (T.1.continuous.pow 2) T.memLp.integrable_sq (fun _=>sq_nonneg _) (by simp [u1,hy,hz])
  --> ⊢ (MM 16).energy F ≤ ((MM 15).energy ψ + e) * ∫ (x : Config 16), F x ^ 2
  · obtain ⟨q,eq,l⟩ := spl T
    --> q : (Config 15 → ℝ) → ℝ;  eq : ∀ (u : Config 15 → ℝ), Test u → q u = (MM 15).energy u
    --> l : SS.Lifts F q ((MM 16).energy F - hh F LL - ∫ (x : Config 16), rep x * F x ^ 2)
    have A := l.le ((SS.lifts_sq T.rapid).const_mul ((MM 15).energy ψ)) fun x=>by
      --> x : Config (15 + 1)
      --> ⊢ (q fun y => F (SS.put x y)) ≤ (MM 15).energy ψ * ∫ (y : Config 15), (fun y => F (SS.put x y)) y ^ 2
      rw [eq _ (SS.test T x)]
      --> ⊢ ((MM 15).energy fun y => F (SS.put x y)) ≤ …
      simp only [u1,esc,mul_pow,integral_const_mul,n]; /-> ⊢ f (x LL) ^ 2 * (MM 15).energy ψ ≤ (MM 15).energy ψ * (f (x LL) ^ 2 * 1) -/ linarith
    --> A : (MM 16).energy F - hh F LL - ∫ (x : Config 16), rep x * F x ^ 2 ≤ (MM 15).energy ψ * ∫ (x : Config (15 + 1)), F x ^ 2
    have B := (lifts_gradSq T LL (w:=fun _=>1) (by fun_prop)).le (((Slice.one LL).lifts_sq T.rapid).const_mul e) fun x=>by
      --> x : Config 16
      --> ⊢ ∫ (y : Space), 1 * gradSq (fun y => F ((Slice.one LL).put x y)) y ≤ e * ∫ (y : Space), (fun y => F ((Slice.one LL).put x y)) y ^ 2
      have o (y) : (Slice.one LL).put x y=Function.update x LL y := by simp
      simp only [o,u2,one_mul,gradSq,pd_const_mul,mul_pow,←mul_sum,integral_const_mul] at k ⊢
      --> k : ∫ (x : Space), ∑ k, pd (unit k) f x ^ 2 ≤ e * ∫ (x : Space), f x ^ 2
      --> ⊢ ψ (SS.get x) ^ 2 * ∫ (a : Space), ∑ i, pd (unit i) f a ^ 2 ≤ e * (ψ (SS.get x) ^ 2 * ∫ (a : Space), f a ^ 2)
      nlinarith [sq_nonneg (ψ (SS.get x))]
    --> B : ∫ (x : Config 16), 1 * gradSqOf LL F x ≤ e * ∫ (x : Config 16), F x ^ 2
    have C : ∫ x,vv (x LL)*F x^2≤0 := integral_nonpos fun x=>mul_nonpos_of_nonpos_of_nonneg (by simp only [vv,nuclei,List.map,List.sum_cons,List.sum_nil,neg_nonpos]; positivity) (sq_nonneg _)
    have D : ∫ x,rep x*F x^2≤∫ x,e/2*F x^2 := by
      refine integral_mono_of_nonneg (.of_forall fun x=>by unfold rep; positivity) (T.memLp.integrable_sq.const_mul _) (.of_forall fun x=>?_)
      --> x : Config 16  ⊢ (fun x => rep x * F x ^ 2) x ≤ (fun x => e / 2 * F x ^ 2) x
      by_cases h:F x=0
      --> h : F x = 0
      · simp [h]
      --> h : ¬F x = 0
      refine mul_le_mul_of_nonneg_right ((sum_le_card_nsmul _ _ (1/(30/e)) fun j hj=>one_div_le_one_div_of_le e0 ?_).trans ?_) (sq_nonneg _)
      --> j : Fin 16;  hj : j ∈ Iio LL  ⊢ 30 / e ≤ ‖x LL - x j‖
      · linarith [b x h j (mem_Iio.1 hj).ne,s _ (left_ne_zero_of_mul h),norm_sub_norm_le (x LL) (x j)]
      --> ⊢ #(Iio LL) • (1 / (30 / e)) ≤ e / 2
      · simp [LL]; /-> ⊢ 15 * (e / 30) ≤ e / 2 -/ linarith
    simp only [one_mul,integral_const_mul,hh] at A B D
    --> A : (MM 16).energy F - ((∫ (x : Config 16), gradSqOf LL F x) / 2 + ∫ (x : Config 16), vv (x LL) * F x ^ 2) - ∫ (x : Config 16), rep x * F x ^ 2 ≤ …
    --> B : ∫ (x : Config 16), gradSqOf LL F x ≤ e * ∫ (x : Config 16), F x ^ 2
    --> D : ∫ (x : Config 16), rep x * F x ^ 2 ≤ e / 2 * ∫ (a : Config 16), F a ^ 2
    linarith
  --> ⊢ ∀ (x : Config 16), F x ≠ 0 → ∀ (j : Fin 16), j ≠ LL → ‖x j‖ + 1 ≤ ‖x LL‖
  · intro x h j hj; /-> x : Config 16;  h : F x ≠ 0;  j : Fin 16;  hj : j ≠ LL -/ linarith [b x h j hj,s _ (left_ne_zero_of_mul h)]
  --> ⊢ ∀ (c d : Fin 16), c ≠ LL → d ≠ LL → c ≠ d → (↑c < 8 ↔ ↑d < 8) → ∀ (x : Fin 16 → Space), F (x ∘ ⇑(Equiv.swap c d)) = -F x
  · intro c d hc hd ne h x
    --> c d : Fin 16;  hc : c ≠ LL;  hd : d ≠ LL;  ne : c ≠ d;  h : ↑c < 8 ↔ ↑d < 8;  x : Fin 16 → Space
    simp only [F,Function.comp_apply,Equiv.swap_apply_of_ne_of_ne hc.symm hd.symm]
    --> ⊢ f (x LL) * ψ (SS.get (x ∘ ⇑(Equiv.swap c d))) = -(f (x LL) * ψ (SS.get x))
    obtain ⟨c,rfl⟩ := Fin.exists_castSucc_eq.2 hc
    --> c : Fin 15;  hc : c.castSucc ≠ LL;  ne : c.castSucc ≠ d;  h : ↑c.castSucc < 8 ↔ ↑d < 8
    --> ⊢ f (x LL) * ψ (SS.get (x ∘ ⇑(Equiv.swap c.castSucc d))) = -(f (x LL) * ψ (SS.get x))
    obtain ⟨d,rfl⟩ := Fin.exists_castSucc_eq.2 hd
    --> d : Fin 15;  hd : d.castSucc ≠ LL;  ne : c.castSucc ≠ d.castSucc
    --> h : ↑c.castSucc < 8 ↔ ↑d.castSucc < 8
    --> ⊢ f (x LL) * ψ (SS.get (x ∘ ⇑(Equiv.swap c.castSucc d.castSucc))) = -(f (x LL) * ψ (SS.get x))
    rw [←mul_neg,←P c d (fun q=>ne (by rw [q])) h]
    --> ⊢ f (x LL) * ψ (SS.get (x ∘ ⇑(Equiv.swap c.castSucc d.castSucc))) = f (x LL) * ψ (SS.get x ∘ ⇑(Equiv.swap c d))
    simp only [sg,Function.comp_def,(Fin.castSucc_injective 15).swap_apply]
end
end QM
end

-- Module Main
theorem Facts.One (h : _root_.Facts) : One.Facts :=
  ⟨h.1, h.2.1, h.2.2.1, h.2.2.2.1, trivial⟩
section
theorem main : Facts → Claim (0) ∧ ¬Claim (9.9989) := by
  intro h
  --> h : Facts
  have a := QM.upp _ (QM.fill h.One)
  --> a : (QM.MM 15).groundEnergy + (-8 * Numerics.lev - ∑ i ∈ Finset.range 6, 3 * Numerics.cT i * (Numerics.cZ i / Numerics.cT i) ^ 2 / 8) / 8 ≤ (QM.MM 16).groundEnergy
  have b := h.One.2.2.2
  --> b : 8 * Numerics.lev + ∑ i ∈ Finset.range 6, 3 * Numerics.cT i * (Numerics.cZ i / Numerics.cT i) ^ 2 / 8 < 8 * 9.9989 ∧ True
  have c := QM.low
  --> c : (QM.MM 16).groundEnergy ≤ (QM.MM 15).groundEnergy
  unfold Claim quantity
  --> ⊢ 0 ≤ (molecule 15 8 nuclei).groundEnergy - (molecule 16 8 nuclei).groundEnergy ∧ ¬9.9989 ≤ (molecule 15 8 nuclei).groundEnergy - (molecule 16 8 nuclei).groundEnergy
  constructor <;> linarith
end
```
